# Be₂²⁺: mass polarisation: bounds proved in Lean

## Problem

I want rigorous lower and upper bounds on the correlation of the electrons' momenta, which sets the specific mass shift, in the ground state of Be₂²⁺ with its nuclei 8 bohr apart. That is the mean of pᵢ · pⱼ summed over the pairs of electrons, in atomic units. The Hamiltonian is the nonrelativistic Coulomb one, with fixed point nuclei, whose positions the Lean file below gives in bohr. If the lowest level is degenerate, I want the least value over its real wave functions.

## Result

The exact value is between -109.091 and 297.242.

## The claim in Lean 4

```lean
import Mathlib

open MeasureTheory

abbrev Space := EuclideanSpace ℝ (Fin 3)

/-- `N` quantum particles: their masses, their potential energy, and a condition on their wave function. -/
structure Particles (N : ℕ) where
  mass : Fin N → ℝ
  potential : (Fin N → Space) → ℝ
  Allowed : ((Fin N → Space) → ℝ) → Prop

def Particles.IsState {N : ℕ} (S : Particles N) (ψ : (Fin N → Space) → ℝ) : Prop :=
  ContDiff ℝ (⊤ : ℕ∞) ψ ∧ HasCompactSupport ψ ∧ S.Allowed ψ ∧ ∫ x, ψ x ^ 2 = 1

noncomputable def kinetic {N : ℕ} (mass : Fin N → ℝ) (ψ : (Fin N → Space) → ℝ)
    (x : Fin N → Space) : ℝ :=
  ∑ i, ∑ k, fderiv ℝ ψ x (Pi.single i (EuclideanSpace.single k 1)) ^ 2 / (2 * mass i)

noncomputable def Particles.energy {N : ℕ} (S : Particles N) (ψ : (Fin N → Space) → ℝ) : ℝ :=
  ∫ x, (kinetic S.mass ψ x + S.potential x * ψ x ^ 2)

noncomputable def Particles.groundEnergy {N : ℕ} (S : Particles N) : ℝ :=
  sInf (S.energy '' {ψ | S.IsState ψ})

/-- The Pauli principle for electrons, of which the first `up` have spin up and the rest spin down. -/
def Pauli {N : ℕ} (up : ℕ) (ψ : (Fin N → Space) → ℝ) : Prop :=
  ∀ i j : Fin N, i ≠ j → (i.val < up ↔ j.val < up) → ∀ x, ψ (x ∘ Equiv.swap i j) = -ψ x

/-- The Coulomb energy of electrons at `x`, among nuclei given as (charge, position). -/
noncomputable def coulomb {N : ℕ} (nuclei : List (ℝ × Space)) (x : Fin N → Space) : ℝ :=
  ∑ i, ((∑ j ∈ Finset.Iio i, 1 / ‖x i - x j‖) - (nuclei.map fun n => n.1 / ‖x i - n.2‖).sum)

/-- The Coulomb repulsion of the nuclei, with each pair counted once. -/
noncomputable def nuclearRepulsion : List (ℝ × Space) → ℝ
  | [] => 0
  | n :: rest => (rest.map fun m => n.1 * m.1 / ‖n.2 - m.2‖).sum + nuclearRepulsion rest

/-- `N` electrons, `up` of them with spin up, among fixed nuclei. -/
noncomputable def molecule (N up : ℕ) (nuclei : List (ℝ × Space)) : Particles N where
  mass _ := 1
  potential x := coulomb nuclei x + nuclearRepulsion nuclei
  Allowed := Pauli up

/-- The same particles, with a further condition on their wave function. -/
def Particles.restrict {N : ℕ} (S : Particles N) (P : ((Fin N → Space) → ℝ) → Prop) : Particles N :=
  { S with Allowed := fun ψ => S.Allowed ψ ∧ P ψ }

/-- The same particles, with `V` added to their potential energy. -/
def Particles.perturb {N : ℕ} (S : Particles N) (V : (Fin N → Space) → ℝ) : Particles N :=
  { S with potential := fun x => S.potential x + V x }

/-- The energy levels, by the min-max principle. They are counted from 0, with multiplicity. -/
noncomputable def Particles.level {N : ℕ} (S : Particles N) (k : ℕ) : ℝ :=
  sInf {E | ∃ ψ : Fin (k + 1) → (Fin N → Space) → ℝ, ∀ c : Fin (k + 1) → ℝ, ∑ a, c a ^ 2 = 1 →
    S.IsState (∑ a, c a • ψ a) ∧ S.energy (∑ a, c a • ψ a) ≤ E}

noncomputable def mean {N : ℕ} (f ψ : (Fin N → Space) → ℝ) : ℝ :=
  ∫ x, f x * ψ x ^ 2

/-- The value of `A` in the ground state, or its least value if there are several: the lower limit of
`A ψ` as the energy of `ψ` tends to the lowest. -/
noncomputable def Particles.groundValue {N : ℕ} (S : Particles N) (A : ((Fin N → Space) → ℝ) → ℝ) : ℝ :=
  sSup {a | ∃ ε > 0, ∀ ψ, S.IsState ψ → S.energy ψ ≤ S.groundEnergy + ε → a ≤ A ψ}

/-- The mean of pᵢ · pⱼ, summed over the pairs of electrons. -/
noncomputable def momentumCorrelation {N : ℕ} (ψ : (Fin N → Space) → ℝ) : ℝ :=
  ∫ x, ∑ i, ∑ j ∈ Finset.Iio i, ∑ k,
    fderiv ℝ ψ x (Pi.single i (EuclideanSpace.single k 1)) *
      fderiv ℝ ψ x (Pi.single j (EuclideanSpace.single k 1))

noncomputable def nuclei : List (ℝ × Space) :=
  [(4, !₂[0, 0, -4]), (4, !₂[0, 0, 4])]

noncomputable def quantity : ℝ :=
  (molecule 6 3 nuclei).groundValue momentumCorrelation

def Claim (bound : ℝ) : Prop :=
  bound ≤ quantity
```

No numerical facts are assumed, so `Facts` below is just `True`.

## Proof

Comments that start with `-->` or `/->` are Lean's own output: what is new in the first goal and its hypotheses before the next tactic, apart from very long entries. In them, … is a subterm that hasn't changed since that goal or hypothesis was last shown.

```lean
noncomputable section
open Filter Topology
abbrev X := Fin 6 → Space
abbrev ee (k : Fin 3) : Space := EuclideanSpace.single k 1
def gg (d:ℝ) := 3*d/16-d^3/1024
def CC (a:ℝ) := 4*a^2+a/2+0.131
lemma alg1 (a A B c:ℝ) (ha:0≤a) (hA:0<A) (hB:0<B) (hs:8≤A+B) (hu:0≤64-(A-B)^2)
 (hc:2*A*B*c=A^2+B^2-64) : 4*a*(1/A+1/B) ≤ CC a+2*(a*(1-gg (A-B))/A)+2*(a*(1+gg (A-B))/B)
 -a*3*(64-(A-B)^2)/1024*(2-2*c)-a^2*(2+2*c+gg (A-B)^2*(2-2*c)) := by
 obtain rfl : c=(A^2+B^2-64)/(2*A*B) := by field_simp; /-> ⊢ c * A * B * 2 = A ^ 2 + B ^ 2 - 64 -/ linarith
 --> ⊢ 4 * a * (1 / A + 1 / B) ≤ … - a * 3 * (64 - (A - B) ^ 2) / 1024 * (2 - 2 * ((A ^ 2 + B ^ 2 - 64) / (2 * A * B))) - a ^ 2 * (2 + 2 * ((A ^ 2 + B ^ 2 - 64) / (2 * A * B)) + gg (A - B) ^ 2 * (2 - 2 * ((A ^ 2 + B ^ 2 - 64) / (2 * A * B))))
 have h : 0≤(A+B)^2-64 := by nlinarith
 obtain ⟨u,e⟩ : ∃u,u=64-(A-B)^2 := ⟨_,rfl⟩
 rw [←e] at hu
 --> hu : 0 ≤ u
 have : 0≤(a/8*(A+B-8)^2+0.131/4*((A+B)^2-64)+u*(3/16384*(a*u-40/3)^2+19/96000)+a^2*u^4/1048576)/(A*B) := by positivity
 rw [←sub_nonneg]
 --> ⊢ 0 ≤ … - 4 * a * (1 / A + 1 / B)
 refine this.trans_eq ?_
 --> ⊢ (a / 8 * (A + B - 8) ^ 2 + 0.131 / 4 * ((A + B) ^ 2 - 64) + u * (3 / 16384 * (a * u - 40 / 3) ^ 2 + 19 / 96000) + a ^ 2 * u ^ 4 / 1048576) / (A * B) = …
 subst e; unfold CC gg; field_simp; /-> hu : 0 ≤ 64 - (A - B) ^ 2;  this : 0 ≤ (… + (64 - (A - B) ^ 2) * (3 / 16384 * (a * (64 - (A - B) ^ 2) - 40 / 3) ^ 2 + 19 / 96000) + a ^ 2 * (64 - (A - B) ^ 2) ^ 4 / 1048576) / (A * B)  ⊢ (long) -/ ring
def ww (a A B n m:ℝ) := a*(1-gg (A-B))*n+a*(1+gg (A-B))*m
def dw (a A B n m:ℝ) := a*(1-gg (A-B))/A*(1-n^2)+a*(1+gg (A-B))/B*(1-m^2)-a*3*(64-(A-B)^2)/1024*(n-m)^2
lemma alg (a A B e f:ℝ) (n m:Fin 3→ℝ) (ha:0≤a) (hA:0<A) (hB:0<B)
 (hn:∑k,n k^2+e^2=1) (hm:∑k,m k^2+f^2=1) (hc:2*A*B*(∑k,n k*m k+e*f)=A^2+B^2-64) :
 4*a*(1/A+1/B) ≤ CC a+∑k,(dw a A B (n k) (m k)-ww a A B (n k) (m k)^2) := by
 have p : 0≤∑k,(n k-m k)^2+(e-f)^2 := by positivity
 have q : 0≤∑k,(n k+m k)^2+(e+f)^2 := by positivity
 have b : -1≤∑k,n k*m k+e*f ∧ ∑k,n k*m k+e*f≤1 := by
  simp only [Fin.sum_univ_three] at *; constructor <;> linarith
 have b1 := mul_le_mul_of_nonneg_left b.1 (mul_pos hA hB).le
 --> b1 : A * B * -1 ≤ A * B * (∑ k, n k * m k + e * f)
 have b2 := mul_le_mul_of_nonneg_left b.2 (mul_pos hA hB).le
 --> b2 : A * B * (∑ k, n k * m k + e * f) ≤ A * B * 1
 have hu:0≤64-(A-B)^2 := by linarith
 have hs:8≤A+B := le_of_sq_le_sq (by linarith) (by positivity)
 have H := alg1 a A B _ ha hA hB hs hu hc
 --> H : 4 * a * (1 / A + 1 / B) ≤ CC a + 2 * (a * (1 - gg (A - B)) / A) + 2 * (a * (1 + gg (A - B)) / B) - a * 3 * (64 - (A - B) ^ 2) / 1024 * (2 - 2 * (∑ k, n k * m k + e * f)) - a ^ 2 * (2 + 2 * (∑ k, n k * m k + e * f) + gg (A - B) ^ 2 * (2 - 2 * (∑ k, n k * m k + e * f)))
 unfold dw ww
 --> ⊢ 4 * a * (1 / A + 1 / B) ≤ CC a + ∑ k, (a * (1 - gg (A - B)) / A * (1 - n k ^ 2) + a * (1 + gg (A - B)) / B * (1 - m k ^ 2) - a * 3 * (64 - (A - B) ^ 2) / 1024 * (n k - m k) ^ 2 - (a * (1 - gg (A - B)) * n k + a * (1 + gg (A - B)) * m k) ^ 2)
 generalize A-B=d at *
 --> d : ℝ;  hu : 0 ≤ 64 - d ^ 2
 --> H : 4 * a * (1 / A + 1 / B) ≤ CC a + 2 * (a * (1 - gg d) / A) + 2 * (a * (1 + gg d) / B) - a * 3 * (64 - d ^ 2) / 1024 * (2 - 2 * (∑ k, n k * m k + e * f)) - a ^ 2 * (2 + 2 * (∑ k, n k * m k + e * f) + gg d ^ 2 * (2 - 2 * (∑ k, n k * m k + e * f)))
 --> ⊢ 4 * a * (1 / A + 1 / B) ≤ CC a + ∑ k, (a * (1 - gg d) / A * (1 - n k ^ 2) + a * (1 + gg d) / B * (1 - m k ^ 2) - a * 3 * (64 - d ^ 2) / 1024 * (n k - m k) ^ 2 - (a * (1 - gg d) * n k + a * (1 + gg d) * m k) ^ 2)
 have d1:0≤16-d := by nlinarith only [hu]
 have d2:0≤16+d := by nlinarith only [hu]
 have g1:0≤1-gg d := by unfold gg; /-> ⊢ 0 ≤ 1 - (3 * d / 16 - d ^ 3 / 1024) -/ linarith [mul_nonneg d2 (sq_nonneg (8-d))]
 have g2:0≤1+gg d := by unfold gg; /-> ⊢ 0 ≤ 1 + (3 * d / 16 - d ^ 3 / 1024) -/ linarith [mul_nonneg d1 (sq_nonneg (8+d))]
 generalize gg d=g at *
 --> g : ℝ
 --> H : 4 * a * (1 / A + 1 / B) ≤ CC a + 2 * (a * (1 - g) / A) + 2 * (a * (1 + g) / B) - … - a ^ 2 * (2 + 2 * (∑ k, n k * m k + e * f) + g ^ 2 * (2 - 2 * (∑ k, n k * m k + e * f)))
 --> g1 : 0 ≤ 1 - g;  g2 : 0 ≤ 1 + g
 --> ⊢ 4 * a * (1 / A + 1 / B) ≤ CC a + ∑ k, (a * (1 - g) / A * (1 - n k ^ 2) + a * (1 + g) / B * (1 - m k ^ 2) - … - (a * (1 - g) * n k + a * (1 + g) * m k) ^ 2)
 generalize 64-d^2=u at *
 --> u : ℝ;  hu : 0 ≤ u
 --> H : 4 * a * (1 / A + 1 / B) ≤ … - a * 3 * u / 1024 * (2 - 2 * (∑ k, n k * m k + e * f)) - …
 --> ⊢ 4 * a * (1 / A + 1 / B) ≤ CC a + ∑ k, (… - a * 3 * u / 1024 * (n k - m k) ^ 2 - …)
 have r:0≤a*(1-g)/A*e^2+a*(1+g)/B*f^2+a*3*u/1024*(e-f)^2+(a*(1-g)*e+a*(1+g)*f)^2 := by positivity
 simp only [Fin.sum_univ_three] at *
 --> hn : n 0 ^ 2 + n 1 ^ 2 + n 2 ^ 2 + e ^ 2 = 1;  hm : m 0 ^ 2 + m 1 ^ 2 + m 2 ^ 2 + f ^ 2 = 1
 --> hc : 2 * A * B * (n 0 * m 0 + n 1 * m 1 + n 2 * m 2 + e * f) = A ^ 2 + B ^ 2 - 64
 --> p : 0 ≤ (n 0 - m 0) ^ 2 + (n 1 - m 1) ^ 2 + (n 2 - m 2) ^ 2 + (e - f) ^ 2
 --> q : 0 ≤ (n 0 + m 0) ^ 2 + (n 1 + m 1) ^ 2 + (n 2 + m 2) ^ 2 + (e + f) ^ 2
 --> b : -1 ≤ n 0 * m 0 + n 1 * m 1 + n 2 * m 2 + e * f ∧ n 0 * m 0 + n 1 * m 1 + n 2 * m 2 + e * f ≤ 1
 --> b1 : A * B * -1 ≤ A * B * (n 0 * m 0 + n 1 * m 1 + n 2 * m 2 + e * f)
 --> b2 : A * B * (n 0 * m 0 + n 1 * m 1 + n 2 * m 2 + e * f) ≤ A * B * 1
 --> H : 4 * a * (1 / A + 1 / B) ≤ … - a * 3 * u / 1024 * (2 - 2 * (n 0 * m 0 + n 1 * m 1 + n 2 * m 2 + e * f)) - a ^ 2 * (2 + 2 * (n 0 * m 0 + n 1 * m 1 + n 2 * m 2 + e * f) + g ^ 2 * (2 - 2 * (n 0 * m 0 + n 1 * m 1 + n 2 * m 2 + e * f)))
 --> ⊢ (long)
 linear_combination H+r+(a*(1-g)/A+a*3*u/1024+(a*(1-g))^2)*hn+(a*(1+g)/B+a*3*u/1024+(a*(1+g))^2)*hm
def R (h:ℝ) (y:Space) := √(∑k,y k^2+h^2)
lemma Rp {h:ℝ} (p:0<h) (y) : 0<R h y := by unfold R; positivity
lemma Rs (h y) : R h y^2=∑k,y k^2+h^2 := Real.sq_sqrt (by positivity)
lemma Rd {h:ℝ} (p:0<h) (y k) : HasDerivAt (fun t:ℝ=>R h (y+t•ee k)) (y k/R h y) 0 := by
 have e (t:ℝ) : R h (y+t•ee k)=√((y k+t)^2+(R h y^2-y k^2)) := by
  rw [Rs,R]; congr 1; /-> ⊢ ∑ k_1, (y + t • ee k).ofLp k_1 ^ 2 + h ^ 2 = (y.ofLp k + t) ^ 2 + (∑ k, y.ofLp k ^ 2 + h ^ 2 - y.ofLp k ^ 2) -/ fin_cases k <;> simp [Fin.sum_univ_three] <;> ring
 simp only [e]
 --> ⊢ HasDerivAt (fun t => √((y.ofLp k + t) ^ 2 + (R h y ^ 2 - y.ofLp k ^ 2))) (y.ofLp k / R h y) 0
 have r := Rp p y
 --> r : 0 < R h y
 refine (((((hasDerivAt_id' (0:ℝ)).const_add (y k)).fun_pow 2).add_const (R h y^2-y k^2)).sqrt (by simp [r.ne'])).congr_deriv ?_
 --> ⊢ ↑2 * (y.ofLp k + 0) ^ (2 - 1) * 1 / (2 * √((y.ofLp k + 0) ^ 2 + (R h y ^ 2 - y.ofLp k ^ 2))) = y.ofLp k / R h y
 simp [Real.sqrt_sq r.le]; /-> ⊢ 2 * y.ofLp k / (2 * R h y) = y.ofLp k / R h y -/ field_simp
def F (w:ℝ→ℝ→ℝ→ℝ→ℝ) (h:ℝ) (y z:Space) (k:Fin 3) := w (R h y) (R h z) (y k/R h y) (z k/R h z)
lemma Fd {h:ℝ} (p:0<h) (a y z k) : HasDerivAt (fun t:ℝ=>F (ww a) h (y+t•ee k) (z+t•ee k) k) (F (dw a) h y z k) 0 := by
 have l (y:Space) : HasDerivAt (fun t:ℝ=>(y+t•ee k) k) 1 0 := by
  simpa using (hasDerivAt_id' (0:ℝ)).const_add (y k)
 have n (y) := (l y).fun_div (Rd p y k) (Rp p _).ne'
 --> n : ∀ (y : Space), HasDerivAt (fun y_1 => (y + y_1 • ee k).ofLp k / R h (y + y_1 • ee k)) ((1 * R h (y + 0 • ee k) - (y + 0 • ee k).ofLp k * (y.ofLp k / R h y)) / R h (y + 0 • ee k) ^ 2) 0
 have d := (Rd p y k).fun_sub (Rd p z k)
 --> d : HasDerivAt (fun i => R h (y + i • ee k) - R h (z + i • ee k)) (y.ofLp k / R h y - z.ofLp k / R h z) 0
 have g := ((d.const_mul 3).div_const 16).fun_sub ((d.fun_pow 3).div_const 1024)
 --> g : HasDerivAt (fun i => 3 * (R h (y + i • ee k) - R h (z + i • ee k)) / 16 - (R h (y + i • ee k) - R h (z + i • ee k)) ^ 3 / 1024) (3 * (y.ofLp k / R h y - z.ofLp k / R h z) / 16 - ↑3 * (R h (y + 0 • ee k) - R h (z + 0 • ee k)) ^ (3 - 1) * (y.ofLp k / R h y - z.ofLp k / R h z) / 1024) 0
 refine ((((g.const_sub 1).const_mul a).fun_mul (n y)).fun_add (((g.const_add 1).const_mul a).fun_mul (n z))).congr_deriv ?_
 have := Rp p y; have := Rp p z
 --> this✝ : 0 < R h y;  this : 0 < R h z  ⊢ (long)
 simp [F,dw,gg]; field_simp; ring
def pa : Space := !₂[0,0,-4]
def pb : Space := !₂[0,0,4]
lemma Fb {h a:ℝ} (p:0<h) (ha:0≤a) (y:Space) :
 4*a*(‖y-pa‖/(‖y-pa‖^2+h^2)+‖y-pb‖/(‖y-pb‖^2+h^2)) ≤ CC a+∑k,(F (dw a) h (y-pa) (y-pb) k-F (ww a) h (y-pa) (y-pb) k^2) := by
 have u (y:Space) : ∑k,(y k/R h y)^2+(h/R h y)^2=1 := by
  simp only [div_pow,←Finset.sum_div,←add_div,←Rs]; /-> ⊢ R h y ^ 2 / R h y ^ 2 = 1 -/ exact div_self (pow_pos (Rp p y) 2).ne'
 have l (y:Space) : ‖y‖/(‖y‖^2+h^2)≤1/R h y := by
  have e : R h y^2=‖y‖^2+h^2 := by simp [Rs,EuclideanSpace.norm_sq_eq]
  rw [div_le_div_iff₀ (by positivity) (Rp p y)]; /-> ⊢ ‖y‖ * R h y ≤ 1 * (‖y‖ ^ 2 + h ^ 2) -/ nlinarith [sq_nonneg (R h y-‖y‖)]
 refine (mul_le_mul_of_nonneg_left (add_le_add (l _) (l _)) (by positivity)).trans (alg a _ _ _ _ _ _ ha (Rp p _) (Rp p _) (u (y-pa)) (u (y-pb)) ?_)
 --> ⊢ 2 * R h (y - pa) * R h (y - pb) * (∑ k, (y - pa).ofLp k / R h (y - pa) * ((y - pb).ofLp k / R h (y - pb)) + h / R h (y - pa) * (h / R h (y - pb))) = R h (y - pa) ^ 2 + R h (y - pb) ^ 2 - 64
 have := Rp p (y-pa); have := Rp p (y-pb)
 --> this✝ : 0 < R h (y - pa);  this : 0 < R h (y - pb)
 simp only [Rs,Fin.sum_univ_three]; field_simp; simp [pa,pb]; /-> ⊢ 2 * (y.ofLp 0 * y.ofLp 0 + y.ofLp 1 * y.ofLp 1 + (y.ofLp 2 + 4) * (y.ofLp 2 - 4) + h ^ 2) = y.ofLp 0 ^ 2 + y.ofLp 1 ^ 2 + (y.ofLp 2 + 4) ^ 2 + h ^ 2 + (y.ofLp 0 ^ 2 + y.ofLp 1 ^ 2 + (y.ofLp 2 - 4) ^ 2 + h ^ 2) - 64 -/ ring
abbrev S := molecule 6 3 nuclei
variable {ψ:X→ℝ}
lemma cd (h:ContDiff ℝ (⊤:ℕ∞) ψ) (v) : Continuous fun x=>fderiv ℝ ψ x v :=
 (h.continuous_fderiv (by simp)).clm_apply continuous_const
lemma i0 (s:S.IsState ψ) {f:X→ℝ} (h:Continuous f) : Integrable fun x=>f x*ψ x :=
 (h.mul s.1.continuous).integrable_of_hasCompactSupport s.2.1.mul_left
lemma i1 (s:S.IsState ψ) {f:X→ℝ} (h:Continuous f) : Integrable fun x=>f x*ψ x^2 := by
 simpa [sq,mul_assoc] using i0 s (h.mul s.1.continuous)
lemma i2 (s:S.IsState ψ) (v w) : Integrable fun x=>fderiv ℝ ψ x v*fderiv ℝ ψ x w :=
 ((cd s.1 v).mul (cd s.1 w)).integrable_of_hasCompactSupport (s.2.1.fderiv_apply ℝ w).mul_left
lemma i3 (s:S.IsState ψ) (v) : Integrable fun x=>fderiv ℝ ψ x v^2 := by simpa [sq] using i2 s v v
lemma isum {ι} {t:Finset ι} {f:ι→X→ℝ} (h:∀i,Integrable (f i)) : Integrable fun x=>∑i∈t,f i x := integrable_finset_sum _ fun i _=>h i
lemma esum {ι} {t:Finset ι} {f:ι→X→ℝ} (h:∀i,Integrable (f i)) : ∫x,∑i∈t,f i x=∑i∈t,∫x,f i x := integral_finset_sum _ fun i _=>h i
instance : (volume:Measure X).IsAddHaarMeasure := Measure.pi.isAddHaarMeasure _
lemma ibp (s:S.IsState ψ) {w:X→ℝ} (h:ContDiff ℝ (⊤:ℕ∞) w) (v) :
 ∫x,(fderiv ℝ w x v-w x^2)*ψ x^2 ≤ ∫x,fderiv ℝ ψ x v^2 := by
 have d := s.1.differentiable (by simp)
 --> d : Differentiable ℝ ψ
 have e (x) : fderiv ℝ (fun x=>ψ x^2) x v=2*fderiv ℝ ψ x v*ψ x := by
  rw [((d x).hasFDerivAt.pow 2).fderiv]; simp; /-> ⊢ 2 * ψ x * (fderiv ℝ ψ x) v = 2 * (fderiv ℝ ψ x) v * ψ x -/ ring
 have a := i1 s (cd h v)
 --> a : Integrable (fun x => (fderiv ℝ w x) v * ψ x ^ 2) volume
 have b : Integrable fun x=>w x*fderiv ℝ (fun x=>ψ x^2) x v := by
  simp only [e,←mul_assoc]; /-> ⊢ Integrable (fun x => w x * 2 * (fderiv ℝ ψ x) v * ψ x) volume -/ exact i0 s ((h.continuous.mul continuous_const).mul (cd s.1 v))
 have H := integral_mul_fderiv_eq_neg_fderiv_mul_of_integrable a b (i1 s h.continuous) (fun x _=>h.differentiable (by simp) x) (fun x _=>(d x).pow 2)
 --> H : ∫ (x : X), w x * (fderiv ℝ (fun x => ψ x ^ 2) x) v = -∫ (x : X), (fderiv ℝ w x) v * ψ x ^ 2
 have := integral_mono (i1 s ((cd h v).sub (h.continuous.pow 2))) ((i3 s v).add (a.add b)) (fun x=>by
  --> x : X
  --> ⊢ ((fun x => (fderiv ℝ w x) v) - w ^ 2) x * ψ x ^ 2 ≤ ((fun x => (fderiv ℝ ψ x) v ^ 2) + ((fun x => (fderiv ℝ w x) v * ψ x ^ 2) + fun x => w x * (fderiv ℝ (fun x => ψ x ^ 2) x) v)) x
  simp only [Pi.add_apply,Pi.sub_apply,Pi.pow_apply,e]; /-> ⊢ ((fderiv ℝ w x) v - w x ^ 2) * ψ x ^ 2 ≤ (fderiv ℝ ψ x) v ^ 2 + ((fderiv ℝ w x) v * ψ x ^ 2 + w x * (2 * (fderiv ℝ ψ x) v * ψ x)) -/ linarith [sq_nonneg (fderiv ℝ ψ x v+w x*ψ x)])
 --> this : ∫ (x : X), ((fun x => (fderiv ℝ w x) v) - w ^ 2) x * ψ x ^ 2 ≤ ∫ (x : X), ((fun x => (fderiv ℝ ψ x) v ^ 2) + ((fun x => (fderiv ℝ w x) v * ψ x ^ 2) + fun x => w x * (fderiv ℝ (fun x => ψ x ^ 2) x) v)) x
 rw [integral_add' (i3 s v) (a.add b),integral_add' a b,H] at this
 --> this : … ≤ (∫ (a : X), (fderiv ℝ ψ a) v ^ 2) + ((∫ (a : X), (fderiv ℝ w a) v * ψ a ^ 2) + -∫ (x : X), (fderiv ℝ w x) v * ψ x ^ 2)
 simpa using this
lemma fatou {f:ℕ→X→ℝ} {g:X→ℝ} {C:ℝ} (i:∀n,Integrable (f n)) (p:∀n x,0≤f n x)
 (t:∀x,Tendsto (f · x) atTop (𝓝 (g x))) (b:∀n,∫x,f n x≤C) : Integrable g ∧ ∫x,g x≤C := …  -- left out, as it's much like another proof
def U (y:Space) := 4/‖y-pa‖+4/‖y-pb‖
lemma hardy (s:S.IsState ψ) (a:ℝ) (ha:0≤a) (L:X→Space) (hL:ContDiff ℝ (⊤:ℕ∞) L) (v:Fin 3→X)
 (hv:∀x k (t:ℝ),L (x+t•v k)=L x+t•ee k) :
 Integrable (fun x=>a*(U (L x)*ψ x^2)) ∧ ∫x,a*(U (L x)*ψ x^2) ≤ CC a+∑k,∫x,fderiv ℝ ψ x (v k)^2 := by
 obtain ⟨h,-,p,t⟩ := exists_seq_strictAnti_tendsto (0:ℝ)
 --> h : ℕ → ℝ;  p : ∀ (n : ℕ), 0 < h n;  t : Tendsto h atTop (𝓝 0)
 have cL := hL.continuous
 --> cL : Continuous L
 have i (n) : Integrable fun x=>4*a*(‖L x-pa‖/(‖L x-pa‖^2+h n^2)+‖L x-pb‖/(‖L x-pb‖^2+h n^2))*ψ x^2 := by
  have := p n
  --> this : 0 < h n
  apply i1 s; /-> ⊢ Continuous fun x => … -/ fun_prop (disch:=intros; positivity)
 refine fatou i (by intros; positivity) (fun x=>?_) fun n=>?_
 --> x : X
 --> ⊢ Tendsto (fun x_1 => 4 * a * (‖L x - pa‖ / (‖L x - pa‖ ^ 2 + h x_1 ^ 2) + ‖L x - pb‖ / (‖L x - pb‖ ^ 2 + h x_1 ^ 2)) * ψ x ^ 2) atTop (𝓝 (a * (U (L x) * ψ x ^ 2)))
 · have l (r:ℝ) : Tendsto (fun n=>r/(r^2+h n^2)) atTop (𝓝 (1/r)) := by
    by_cases z:r=0
    --> z : r = 0
    · simp [z]
    --> z : ¬r = 0
    rw [show 1/r=r/(r^2+0^2) by simp [sq]]
    --> ⊢ Tendsto (fun n => r / (r ^ 2 + h n ^ 2)) atTop (𝓝 (r / (r ^ 2 + 0 ^ 2)))
    exact tendsto_const_nhds.div ((t.pow 2).const_add _) (by simpa)
   convert (((l ‖L x-pa‖).add (l ‖L x-pb‖)).const_mul (4*a)).mul_const (ψ x^2) using 2
   --> ⊢ a * (U (L x) * ψ x ^ 2) = 4 * a * (1 / ‖L x - pa‖ + 1 / ‖L x - pb‖) * ψ x ^ 2
   unfold U; /-> ⊢ a * ((4 / ‖L x - pa‖ + 4 / ‖L x - pb‖) * ψ x ^ 2) = 4 * a * (1 / ‖L x - pa‖ + 1 / ‖L x - pb‖) * ψ x ^ 2 -/ ring
 --> n : ℕ
 --> ⊢ ∫ (x : X), 4 * a * (‖L x - pa‖ / (‖L x - pa‖ ^ 2 + h n ^ 2) + ‖L x - pb‖ / (‖L x - pb‖ ^ 2 + h n ^ 2)) * ψ x ^ 2 ≤ …
 let w (k x) := F (ww a) (h n) (L x-pa) (L x-pb) k
 have c0 (q k) : ContDiff ℝ (⊤:ℕ∞) fun x=>(L x-q:Space) k := contDiff_euclidean.1 (hL.sub contDiff_const) k
 have c1 (q) : ContDiff ℝ (⊤:ℕ∞) fun x=>R (h n) (L x-q) :=
  ((ContDiff.sum fun k _=>(c0 q k).pow 2).add contDiff_const).sqrt fun x=>by have := p n; /-> q : Space;  x : X;  this : 0 < h n  ⊢ ∑ i, (L x - q).ofLp i ^ 2 + h n ^ 2 ≠ 0 -/ positivity
 have c (k) : ContDiff ℝ (⊤:ℕ∞) (w k) := by
  have m (q) := (c0 q k).div (c1 q) fun x=>(Rp (p n) _).ne'
  --> m : ∀ (q : Space), ContDiff ℝ (↑⊤) ((fun x => (L x - q).ofLp k) / fun x => R (h n) (L x - q))
  have g := (show ContDiff ℝ (⊤:ℕ∞) gg by unfold gg; fun_prop).comp ((c1 pa).sub (c1 pb))
  --> g : ContDiff ℝ (↑⊤) (gg ∘ fun x => R (h n) (L x - pa) - R (h n) (L x - pb))
  exact ((contDiff_const.mul (contDiff_const.sub g)).mul (m pa)).add ((contDiff_const.mul (contDiff_const.add g)).mul (m pb))
 have d (k x) : fderiv ℝ (w k) x (v k)=F (dw a) (h n) (L x-pa) (L x-pb) k := by
  refine HasDerivAt.unique (((c k).differentiable (by simp) x).hasFDerivAt.hasLineDerivAt (v k)) ?_
  --> ⊢ HasDerivAt (fun t => w k (x + t • v k)) (F (dw a) (h n) (L x - pa) (L x - pb) k) 0
  simp only [w,hv,add_sub_right_comm]; /-> ⊢ HasDerivAt (fun t => F (ww a) (h n) (L x - pa + t • ee k) (L x - pb + t • ee k) k) … 0 -/ exact Fd (p n) _ _ _ _
 have j (k) : Integrable fun x=>(fderiv ℝ (w k) x (v k)-w k x^2)*ψ x^2 := i1 s ((cd (c k) _).sub ((c k).continuous.pow 2))
 have o := i1 s (continuous_const (y:=CC a))
 --> o : Integrable (fun x => CC a * ψ x ^ 2) volume
 refine (integral_mono (i n) (o.add (isum (t:=.univ) j)) fun x=>?_).trans ?_
 --> x : X
 --> ⊢ … ≤ ((fun x => CC a * ψ x ^ 2) + fun x => ∑ i, ((fderiv ℝ (w i) x) (v i) - w i x ^ 2) * ψ x ^ 2) x
 · simp only [Pi.add_apply,←Finset.sum_mul,←add_mul,d]
   --> ⊢ … ≤ (CC a + ∑ i, (F (dw a) (h n) (L x - pa) (L x - pb) i - w i x ^ 2)) * ψ x ^ 2
   exact mul_le_mul_of_nonneg_right (Fb (p n) ha _) (sq_nonneg _)
 --> ⊢ ∫ (x : X), ((fun x => CC a * ψ x ^ 2) + fun x => ∑ i, ((fderiv ℝ (w i) x) (v i) - w i x ^ 2) * ψ x ^ 2) x ≤ …
 rw [integral_add' o (isum j),esum j,integral_const_mul,s.2.2.2,mul_one]
 --> ⊢ CC a + ∑ i, ∫ (x : X), … ≤ …
 exact add_le_add le_rfl (Finset.sum_le_sum fun k _=>ibp s (c k) _)
lemma iU (s:S.IsState ψ) (i) : Integrable fun x:X=>U (x i)*ψ x^2 := by
 simpa using (hardy s 1 zero_le_one (·  i) (by fun_prop) (fun k=>Pi.single i (ee k)) (by simp)).1
def W (x:X) := ∑i,∑j∈Finset.Iio i,1/‖x i-x j‖
lemma iW (s:S.IsState ψ) : Integrable fun x=>W x*ψ x^2 := by
 simp only [W,Finset.sum_mul]
 --> ⊢ Integrable (fun x => ∑ x_1, ∑ i < x_1, 1 / ‖x x_1 - x i‖ * ψ x ^ 2) volume
 refine isum fun i=>isum fun j=>?_
 --> i j : Fin 6  ⊢ Integrable (fun x => 1 / ‖x i - x j‖ * ψ x ^ 2) volume
 by_cases e:j=i
 --> e : j = i
 · simp [e]
 --> e : ¬j = i
 have m := s.1.continuous.measurable
 --> m : Measurable ψ
 refine (hardy s 1 zero_le_one (fun x=>x i-x j+pa) (by fun_prop) (fun k=>Pi.single i (ee k)) (by intros; simp [e]; abel)).1.mono' (Measurable.aestronglyMeasurable (by fun_prop)) (.of_forall fun x=>?_)
 --> x : X  ⊢ ‖1 / ‖x i - x j‖ * ψ x ^ 2‖ ≤ 1 * (U (x i - x j + pa) * ψ x ^ 2)
 rw [Real.norm_of_nonneg (by positivity),one_mul,U,add_sub_cancel_right]
 --> ⊢ 1 / ‖x i - x j‖ * ψ x ^ 2 ≤ (4 / ‖x i - x j‖ + 4 / ‖x i - x j + pa - pb‖) * ψ x ^ 2
 gcongr
 --> ⊢ 1 / ‖x i - x j‖ ≤ 4 / ‖x i - x j‖ + 4 / ‖x i - x j + pa - pb‖
 exact le_add_of_le_of_nonneg (by gcongr; norm_num) (by positivity)
def T (ψ:X→ℝ) := ∫x,kinetic (fun _=>1) ψ x
lemma iT (s:S.IsState ψ) : Integrable (kinetic (fun _=>1) ψ) := isum fun _=>isum fun _=>(i3 s _).div_const _
lemma en (s:S.IsState ψ) : S.energy ψ=T ψ+(∫x,W x*ψ x^2)+2-∑i,∫x:X,U (x i)*ψ x^2 := by
 have n : nuclearRepulsion nuclei=2 := by
  simp [nuclearRepulsion,nuclei,EuclideanSpace.norm_eq,Fin.sum_univ_three]; /-> ⊢ 4 * 4 / √((-4 - 4) ^ 2) = 2 -/ norm_num
 have o := i1 s (continuous_const (y:=2))
 --> o : Integrable (fun x => 2 * ψ x ^ 2) volume
 have t : ∫x,2*ψ x^2=2 := by rw [integral_const_mul,s.2.2.2,mul_one]
 have := integral_sub' (((iT s).add (iW s)).add o) (isum (t:=.univ) (iU s))
 --> this : ∫ (a : Fin 6 → Space), (((kinetic (fun x => 1) ψ + fun x => W x * ψ x ^ 2) + fun x => 2 * ψ x ^ 2) - fun x => ∑ i, U (x i) * ψ x ^ 2) a = (∫ (a : Fin 6 → Space), ((kinetic (fun x => 1) ψ + fun x => W x * ψ x ^ 2) + fun x => 2 * ψ x ^ 2) a) - ∫ (a : Fin 6 → Space), ∑ i, U (a i) * ψ a ^ 2
 rw [integral_add' ((iT s).add (iW s)) o,integral_add' (iT s) (iW s),t,esum (iU s)] at this
 --> this : … = ((∫ (a : Fin 6 → Space), kinetic (fun x => 1) ψ a) + ∫ (a : Fin 6 → Space), W a * ψ a ^ 2) + 2 - ∑ i, ∫ (x : X), U (x i) * ψ x ^ 2
 refine Eq.trans (integral_congr_ae (.of_forall fun x=>?_)) this
 --> x : Fin 6 → Space
 --> ⊢ (fun x => kinetic S.mass ψ x + S.potential x * ψ x ^ 2) x = (((kinetic (fun x => 1) ψ + fun x => W x * ψ x ^ 2) + fun x => 2 * ψ x ^ 2) - fun x => ∑ i, U (x i) * ψ x ^ 2) x
 simp only [S,molecule,n]
 --> ⊢ kinetic (fun x => 1) ψ x + (coulomb nuclei x + 2) * ψ x ^ 2 = …
 simp [coulomb,nuclei,W,U,pa,pb,←Finset.sum_mul]; /-> ⊢ kinetic (fun x => 1) ψ x + (∑ x_1, ∑ x_2 < x_1, ‖x x_1 - x x_2‖⁻¹ - ∑ x_1, (4 / ‖x x_1 - !₂[0, 0, -4]‖ + 4 / ‖x x_1 - !₂[0, 0, 4]‖) + 2) * ψ x ^ 2 = kinetic (fun x => 1) ψ x + (∑ x_1, ∑ x_2 < x_1, ‖x x_1 - x x_2‖⁻¹) * ψ x ^ 2 + 2 * ψ x ^ 2 - (∑ x_1, (4 / ‖x x_1 - !₂[0, 0, -4]‖ + 4 / ‖x x_1 - !₂[0, 0, 4]‖)) * ψ x ^ 2 -/ ring
lemma key (s:S.IsState ψ) (c:ℝ) : 2*(1+5*c^2)*(2-S.energy ψ)≤6*CC (2*(1+5*c^2))+(4*c+8*c^2)*momentumCorrelation ψ := by
 let v (i:Fin 6) (k) : X := (1-c)•(Pi.single i (ee k):X)+c•∑j,(Pi.single j (ee k):X)
 have H := Finset.sum_le_sum (s:=.univ) fun i _=>(hardy s (2*(1+5*c^2)) (by positivity) (· i) (by fun_prop) (v i) (by
  --> i : Fin 6;  x✝ : i ∈ Finset.univ  ⊢ ∀ (x : X) (k : Fin 3) (t : ℝ), (x + t • v i k) i = x i + t • ee k
  intros; simp [v,Finset.sum_apply]; module)).2
 --> H : ∑ i, ∫ (x : X), 2 * (1 + 5 * c ^ 2) * (U (x i) * ψ x ^ 2) ≤ ∑ i, (CC (2 * (1 + 5 * c ^ 2)) + ∑ k, ∫ (x : X), (fderiv ℝ ψ x) (v i k) ^ 2)
 have e : ∑i,∑k,∫x,fderiv ℝ ψ x (v i k)^2=2*(1+5*c^2)*T ψ+(4*c+8*c^2)*momentumCorrelation ψ := by
  rw [Finset.sum_congr rfl fun i _=>(esum fun k=>i3 s (v i k)).symm,←esum fun i=>isum fun k=>i3 s (v i k),T,momentumCorrelation,←integral_const_mul,←integral_const_mul,←integral_add ((iT s).const_mul _) ((isum fun _=>isum fun _=>isum fun _=>i2 s _ _).const_mul _)]
  --> ⊢ ∫ (x : X), ∑ i, ∑ i_1, (fderiv ℝ ψ x) (v i i_1) ^ 2 = ∫ (a : Fin 6 → Space), 2 * (1 + 5 * c ^ 2) * kinetic (fun x => 1) ψ a + (4 * c + 8 * c ^ 2) * ∑ i, ∑ i_1 < i, ∑ i_2, (fderiv ℝ ψ a) (Pi.single i (EuclideanSpace.single i_2 1)) * (fderiv ℝ ψ a) (Pi.single i_1 (EuclideanSpace.single i_2 1))
  congr 1; ext x
  --> x : X
  --> ⊢ … = 2 * (1 + 5 * c ^ 2) * kinetic (fun x => 1) ψ x + (4 * c + 8 * c ^ 2) * ∑ i, ∑ i_1 < i, ∑ i_2, (fderiv ℝ ψ x) … * (fderiv ℝ ψ x) …
  simp only [kinetic,v,ee,map_add,map_smul,map_sum,smul_eq_mul,←Finset.filter_gt_eq_Iio,Finset.sum_filter]
  simp only [Fin.sum_univ_six,Fin.sum_univ_three,Fin.reduceLT,if_true,if_false]; ring
 rw [Finset.sum_add_distrib,e] at H
 --> H : … ≤ ∑ x, CC (2 * (1 + 5 * c ^ 2)) + (2 * (1 + 5 * c ^ 2) * T ψ + (4 * c + 8 * c ^ 2) * momentumCorrelation ψ)
 simp only [integral_const_mul,←Finset.mul_sum,Finset.sum_const,Finset.card_fin,nsmul_eq_mul,Nat.cast_ofNat] at H
 --> H : 2 * (1 + 5 * c ^ 2) * ∑ i, ∫ (a : X), U (a i) * ψ a ^ 2 ≤ 6 * CC (2 * (1 + 5 * c ^ 2)) + …
 have : 0≤2*(1+5*c^2)*∫x,W x*ψ x^2 := by unfold W; /-> ⊢ 0 ≤ 2 * (1 + 5 * c ^ 2) * ∫ (x : X), (∑ i, ∑ j < i, 1 / ‖x i - x j‖) * ψ x ^ 2 -/ positivity
 rw [en s]; /-> ⊢ 2 * (1 + 5 * c ^ 2) * (2 - ((T ψ + ∫ (x : X), W x * ψ x ^ 2) + 2 - ∑ i, ∫ (x : X), U (x i) * ψ x ^ 2)) ≤ … -/ linarith
def P (x:X) := (x 0 0-x 1 0)*(x 0 0-x 2 0)*(x 1 0-x 2 0)*((x 3 0-x 4 0)*(x 3 0-x 5 0)*(x 4 0-x 5 0))
lemma PP : Pauli 3 P := by
 intro i j a b x
 --> i j : Fin 6;  a : i ≠ j;  b : ↑i < 3 ↔ ↑j < 3;  x : Fin 6 → Space  ⊢ P (x ∘ ⇑(Equiv.swap i j)) = -P x
 fin_cases i <;> fin_cases j <;> first | exact absurd rfl a | exact absurd b (by decide) | (simp [P,Equiv.swap_apply_def]; ring)
lemma ex : ∃ψ,S.IsState ψ := by
 let f (x:X) := P x*expNegInvGlue (100-∑i,‖x i‖^2)
 have c : ContDiff ℝ (⊤:ℕ∞) f := ContDiff.mul (by unfold P; fun_prop) (expNegInvGlue.contDiff.comp (contDiff_const.sub (ContDiff.sum fun i _=>ContDiff.norm_sq ℝ (by fun_prop))))
 have k : HasCompactSupport f := by
  refine .intro (isCompact_closedBall 0 10) fun x h=>mul_eq_zero_of_right _ (expNegInvGlue.zero_of_nonpos ?_)
  --> x : X;  h : x ∉ Metric.closedBall 0 10  ⊢ 100 - ∑ i, ‖x i‖ ^ 2 ≤ 0
  contrapose! h
  --> h : 0 < 100 - ∑ i, ‖x i‖ ^ 2  ⊢ x ∈ Metric.closedBall 0 10
  rw [mem_closedBall_zero_iff,pi_norm_le_iff_of_nonneg (by norm_num)]
  --> ⊢ ∀ (i : Fin 6), ‖x i‖ ≤ 10
  intro i
  --> i : Fin 6
  nlinarith [Finset.single_le_sum (fun j _=>sq_nonneg ‖x j‖) (Finset.mem_univ i)]
 have p : 0<∫x,f x*f x := by
  refine (c.continuous.mul c.continuous).integral_pos_of_hasCompactSupport_nonneg_nonzero (x:=fun i=>EuclideanSpace.single 0 (i.val:ℝ)) k.mul_left (fun x=>mul_self_nonneg _) (mul_self_ne_zero.2 (mul_ne_zero ?_ (expNegInvGlue.pos_of_pos ?_).ne'))
  --> ⊢ (P fun i => EuclideanSpace.single 0 ↑↑i) ≠ 0
  · norm_num [P]
  --> ⊢ 0 < 100 - ∑ i, ‖(fun i => EuclideanSpace.single 0 ↑↑i) i‖ ^ 2
  · norm_num [Fin.sum_univ_six]
 simp only [←sq] at p
 --> p : 0 < ∫ (x : X), f x ^ 2
 refine ⟨fun x=>(√(∫x,f x^2))⁻¹*f x,contDiff_const.mul c,k.mul_left,fun i j a b x=>?_,?_⟩
 --> i j : Fin 6;  a : i ≠ j;  b : ↑i < 3 ↔ ↑j < 3;  x : Fin 6 → Space
 --> ⊢ (fun x => (√(∫ (x : X), f x ^ 2))⁻¹ * f x) (x ∘ ⇑(Equiv.swap i j)) = -(fun x => (√(∫ (x : X), f x ^ 2))⁻¹ * f x) x
 · simp only [f,PP i j a b x,Function.comp_apply,Equiv.sum_comp (Equiv.swap i j) (fun i=>‖x i‖^2)]; /-> ⊢ (√(∫ (x : X), (P x * expNegInvGlue (100 - ∑ i, ‖x i‖ ^ 2)) ^ 2))⁻¹ * (-P x * expNegInvGlue (100 - ∑ i, ‖x i‖ ^ 2)) = -((√(∫ (x : X), (P x * expNegInvGlue (100 - ∑ i, ‖x i‖ ^ 2)) ^ 2))⁻¹ * (P x * expNegInvGlue (100 - ∑ i, ‖x i‖ ^ 2))) -/ ring
 --> ⊢ ∫ (x : Fin 6 → Space), (fun x => (√(∫ (x : X), f x ^ 2))⁻¹ * f x) x ^ 2 = 1
 · simp only [mul_pow,integral_const_mul,inv_pow,Real.sq_sqrt p.le]; /-> ⊢ (∫ (x : X), f x ^ 2)⁻¹ * ∫ (a : Fin 6 → Space), f a ^ 2 = 1 -/ exact inv_mul_cancel₀ p.ne'
lemma bd : BddBelow (S.energy '' {ψ|S.IsState ψ}) := by
 use -100; rintro _ ⟨ψ,s,rfl⟩
 --> ψ : (Fin 6 → Space) → ℝ;  s : ψ ∈ {ψ | S.IsState ψ}  ⊢ -100 ≤ S.energy ψ
 have := key s 0; norm_num [CC] at this; /-> this : 2 * (2 - S.energy ψ) ≤ 51393 / 500 -/ linarith
lemma sc (s:S.IsState ψ) (t:ℝ) (p:0<t) : S.groundEnergy≤t^2*T ψ+t*(∫x,W x*ψ x^2)+2 := by
 let f (x:X) := t^9*ψ (t•x)
 have I (g:X→ℝ) : ∫x,g x=∫x,t^18*g (t•x) := by
  rw [integral_const_mul,Measure.integral_comp_smul_of_nonneg volume g t (hR:=p.le)]
  --> ⊢ ∫ (x : X), g x = t ^ 18 * (t ^ Module.finrank ℝ X)⁻¹ • ∫ (x : X), g x
  simp [Module.finrank_pi_fintype,p.ne']
 have r : S.IsState f := by
  refine ⟨contDiff_const.mul (s.1.comp (by fun_prop)),(s.2.1.comp_smul p.ne').mul_left,fun i j a b x=>?_,?_⟩
  --> i j : Fin 6;  a : i ≠ j;  b : ↑i < 3 ↔ ↑j < 3;  x : Fin 6 → Space  ⊢ f (x ∘ ⇑(Equiv.swap i j)) = -f x
  · exact (congrArg (t^9*·) (s.2.2.1 i j a b (t•x))).trans (mul_neg _ _)
  --> ⊢ ∫ (x : Fin 6 → Space), f x ^ 2 = 1
  · rw [←s.2.2.2,I (ψ ·^2)]; congr 1; ext x; simp only [f]; /-> x : Fin 6 → Space  ⊢ (t ^ 9 * ψ (t • x)) ^ 2 = t ^ 18 * ψ (t • x) ^ 2 -/ ring
 have d (x v) : fderiv ℝ f x v=t^10*fderiv ℝ ψ (t•x) v := by
  have : HasFDerivAt f _ x := ((s.1.differentiable (by simp) (t•x)).hasFDerivAt.comp x ((hasFDerivAt_id x).const_smul t)).const_mul (t^9)
  --> this : HasFDerivAt f (t ^ 9 • fderiv ℝ ψ (t • x) ∘SL (t • ContinuousLinearMap.id ℝ X)) x
  rw [this.fderiv]; simp; /-> ⊢ t ^ 9 * (t * (fderiv ℝ ψ (t • x)) v) = t ^ 10 * (fderiv ℝ ψ (t • x)) v -/ ring
 have a : T f=t^2*T ψ := by
  rw [T,T,I (kinetic _ ψ),←integral_const_mul]; congr 1; ext x
  --> x : Fin 6 → Space  ⊢ kinetic (fun x => 1) f x = t ^ 2 * (t ^ 18 * kinetic (fun x => 1) ψ (t • x))
  simp only [kinetic,d,Fin.sum_univ_six,Fin.sum_univ_three]; ring
 have b : ∫x,W x*f x^2=t*∫x,W x*ψ x^2 := by
  rw [I (fun x=>W x*ψ x^2),←integral_const_mul]; congr 1; ext x
  --> x : X  ⊢ W x * f x ^ 2 = t * (t ^ 18 * (W (t • x) * ψ (t • x) ^ 2))
  have : W (t•x)=W x*t⁻¹ := by simp [W,←smul_sub,norm_smul,abs_of_pos p,Finset.sum_mul]
  simp only [this,f]; /-> ⊢ W x * (t ^ 9 * ψ (t • x)) ^ 2 = t * (t ^ 18 * (W x * t⁻¹ * ψ (t • x) ^ 2)) -/ field_simp
 refine (csInf_le bd ⟨f,r,rfl⟩).trans ?_
 --> ⊢ S.energy f ≤ (t ^ 2 * T ψ + t * ∫ (x : X), W x * ψ x ^ 2) + 2
 rw [en r,a,b]; apply sub_le_self; unfold U; /-> ⊢ 0 ≤ ∑ i, ∫ (x : X), (4 / ‖x i - pa‖ + 4 / ‖x i - pb‖) * f x ^ 2 -/ positivity
lemma ge2 : S.groundEnergy≤2 := by
 obtain ⟨ψ,s⟩ := ex
 --> ψ : (Fin 6 → Space) → ℝ;  s : S.IsState ψ
 obtain ⟨h,-,p,t⟩ := exists_seq_strictAnti_tendsto (0:ℝ)
 --> h : ℕ → ℝ;  p : ∀ (n : ℕ), 0 < h n;  t : Tendsto h atTop (𝓝 0)
 simpa using ge_of_tendsto' ((((t.pow 2).mul_const _).add (t.mul_const _)).add_const 2) fun n=>sc s _ (p n)
lemma both (s:S.IsState ψ) (h:S.energy ψ≤S.groundEnergy+1e-8) : -109.091≤ momentumCorrelation ψ ∧ momentumCorrelation ψ≤297.241 := by
 have a := key s 0.332
 --> a : 2 * (1 + 5 * 0.332 ^ 2) * (2 - S.energy ψ) ≤ 6 * CC (2 * (1 + 5 * 0.332 ^ 2)) + (4 * 0.332 + 8 * 0.332 ^ 2) * momentumCorrelation ψ
 have b := key s (-0.17)
 --> b : 2 * (1 + 5 * (-0.17) ^ 2) * (2 - S.energy ψ) ≤ 6 * CC (2 * (1 + 5 * (-0.17) ^ 2)) + (4 * -0.17 + 8 * (-0.17) ^ 2) * momentumCorrelation ψ
 norm_num [CC] at a b
 --> a : 19389 / 6250 * (2 - S.energy ψ) ≤ 9416646579 / 39062500 + 34528 / 15625 * momentumCorrelation ψ
 --> b : 2289 / 1000 * (2 - S.energy ψ) + 561 / 1250 * momentumCorrelation ψ ≤ 4168797 / 31250
 constructor <;> linarith [ge2]
theorem main : Facts → Claim (-109.091) ∧ ¬Claim (297.242) := by
 intro _
 --> a✝ : Facts
 let Z := {a|∃ε>0,∀ψ,S.IsState ψ→S.energy ψ≤S.groundEnergy+ε→a≤ momentumCorrelation ψ}
 have l : -109.091∈Z := ⟨1e-8,by norm_num,fun _ s h=>(both s h).1⟩
 have u : ∀a∈Z,a≤297.241 := by
  rintro a ⟨e,p,h⟩
  --> a e : ℝ;  p : e > 0
  --> h : ∀ (ψ : (Fin 6 → Space) → ℝ), S.IsState ψ → S.energy ψ ≤ S.groundEnergy + e → a ≤ momentumCorrelation ψ
  obtain ⟨_,⟨ψ,s,rfl⟩,q⟩ := Real.lt_sInf_add_pos (Set.Nonempty.image S.energy (s:={ψ|S.IsState ψ}) ex) (lt_min p (by norm_num:(0:ℝ)<1e-8))
  --> ψ : (Fin 6 → Space) → ℝ;  s : ψ ∈ {ψ | S.IsState ψ}
  --> q : S.energy ψ < sInf (S.energy '' {ψ | S.IsState ψ}) + min e 1e-8
  exact (h ψ s (q.le.trans (add_le_add le_rfl (min_le_left _ _)))).trans (both s (q.le.trans (add_le_add le_rfl (min_le_right _ _)))).2
 refine ⟨le_csSup ⟨_,u⟩ l,fun h=>?_⟩
 --> h : Claim 297.242  ⊢ False
 have := le_trans h (csSup_le ⟨_,l⟩ u)
 --> this : 297.242 ≤ 297.241
 norm_num at this
```
